# BeH₃F in every geometry: bounds proved in Lean

## Problem

I want rigorous lower and upper bounds on the infimum of the ground-state energy of BeH₃F (16 electrons), in hartree, over all geometries. The nuclei may be arbitrarily close together or far apart. The Hamiltonian is the nonrelativistic Coulomb one, with point nuclei clamped at each geometry, and the energy includes their repulsion.

## Result

The exact value is between -1378.2 and 0.0001.

## The claim in Lean 4

```lean
import Mathlib

open MeasureTheory

abbrev Space := EuclideanSpace ℝ (Fin 3)

/-- `N` quantum particles: their masses, their potential energy, and a condition on their wave function. -/
structure Particles (N : ℕ) where
  mass : Fin N → ℝ
  potential : (Fin N → Space) → ℝ
  Allowed : ((Fin N → Space) → ℝ) → Prop

def Particles.IsState {N : ℕ} (S : Particles N) (ψ : (Fin N → Space) → ℝ) : Prop :=
  ContDiff ℝ (⊤ : ℕ∞) ψ ∧ HasCompactSupport ψ ∧ S.Allowed ψ ∧ ∫ x, ψ x ^ 2 = 1

noncomputable def kinetic {N : ℕ} (mass : Fin N → ℝ) (ψ : (Fin N → Space) → ℝ)
    (x : Fin N → Space) : ℝ :=
  ∑ i, ∑ k, fderiv ℝ ψ x (Pi.single i (EuclideanSpace.single k 1)) ^ 2 / (2 * mass i)

noncomputable def Particles.energy {N : ℕ} (S : Particles N) (ψ : (Fin N → Space) → ℝ) : ℝ :=
  ∫ x, (kinetic S.mass ψ x + S.potential x * ψ x ^ 2)

noncomputable def Particles.groundEnergy {N : ℕ} (S : Particles N) : ℝ :=
  sInf (S.energy '' {ψ | S.IsState ψ})

/-- The Pauli principle for electrons, of which the first `up` have spin up and the rest spin down. -/
def Pauli {N : ℕ} (up : ℕ) (ψ : (Fin N → Space) → ℝ) : Prop :=
  ∀ i j : Fin N, i ≠ j → (i.val < up ↔ j.val < up) → ∀ x, ψ (x ∘ Equiv.swap i j) = -ψ x

/-- The Coulomb energy of electrons at `x`, among nuclei given as (charge, position). -/
noncomputable def coulomb {N : ℕ} (nuclei : List (ℝ × Space)) (x : Fin N → Space) : ℝ :=
  ∑ i, ((∑ j ∈ Finset.Iio i, 1 / ‖x i - x j‖) - (nuclei.map fun n => n.1 / ‖x i - n.2‖).sum)

/-- The Coulomb repulsion of the nuclei, with each pair counted once. -/
noncomputable def nuclearRepulsion : List (ℝ × Space) → ℝ
  | [] => 0
  | n :: rest => (rest.map fun m => n.1 * m.1 / ‖n.2 - m.2‖).sum + nuclearRepulsion rest

/-- `N` electrons, `up` of them with spin up, among fixed nuclei. -/
noncomputable def molecule (N up : ℕ) (nuclei : List (ℝ × Space)) : Particles N where
  mass _ := 1
  potential x := coulomb nuclei x + nuclearRepulsion nuclei
  Allowed := Pauli up

/-- The same particles, with a further condition on their wave function. -/
def Particles.restrict {N : ℕ} (S : Particles N) (P : ((Fin N → Space) → ℝ) → Prop) : Particles N :=
  { S with Allowed := fun ψ => S.Allowed ψ ∧ P ψ }

/-- The same particles, with `V` added to their potential energy. -/
def Particles.perturb {N : ℕ} (S : Particles N) (V : (Fin N → Space) → ℝ) : Particles N :=
  { S with potential := fun x => S.potential x + V x }

/-- The energy levels, by the min-max principle. They are counted from 0, with multiplicity. -/
noncomputable def Particles.level {N : ℕ} (S : Particles N) (k : ℕ) : ℝ :=
  sInf {E | ∃ ψ : Fin (k + 1) → (Fin N → Space) → ℝ, ∀ c : Fin (k + 1) → ℝ, ∑ a, c a ^ 2 = 1 →
    S.IsState (∑ a, c a • ψ a) ∧ S.energy (∑ a, c a • ψ a) ≤ E}

noncomputable def mean {N : ℕ} (f ψ : (Fin N → Space) → ℝ) : ℝ :=
  ∫ x, f x * ψ x ^ 2

/-- The value of `A` in the ground state, or its least value if there are several: the lower limit of
`A ψ` as the energy of `ψ` tends to the lowest. -/
noncomputable def Particles.groundValue {N : ℕ} (S : Particles N) (A : ((Fin N → Space) → ℝ) → ℝ) : ℝ :=
  sSup {a | ∃ ε > 0, ∀ ψ, S.IsState ψ → S.energy ψ ≤ S.groundEnergy + ε → a ≤ A ψ}

/-- The ground-state energy with nuclei of the given charges at `R`. -/
noncomputable def surface (N up : ℕ) {M : ℕ} (charges : Fin M → ℝ) (R : Fin M → Space) : ℝ :=
  (molecule N up (List.ofFn fun a => (charges a, R a))).groundEnergy

noncomputable def energyAt : (Fin 5 → Space) → ℝ :=
  surface 16 8 ![9, 4, 1, 1, 1]

noncomputable def quantity : ℝ :=
  sInf (energyAt '' {R | Function.Injective R})

def Claim (bound : ℝ) : Prop :=
  bound ≤ quantity
```

No numerical facts are assumed, so `Facts` below is just `True`.

## Proof

Comments that start with `-->` or `/->` are Lean's own output: what is new in the first goal and its hypotheses before the next tactic, apart from very long entries. In them, … is a subterm that hasn't changed since that goal or hypothesis was last shown.

```lean
noncomputable section
open Filter Topology Finset
abbrev X := Fin 16 → Space
instance : (volume : Measure X).IsAddHaarMeasure := Measure.pi.isAddHaarMeasure _
lemma pd {n} (r q : Fin n → ℝ) (h : ∀ i, 0<r i) : 0 ≤ ∑ i, ∑ j, q i*q j/(r i+r j) := by
  have I (i j) := (integrableOn_exp_mul_Ioi (neg_neg_of_pos (add_pos (h i) (h j))) 0).const_mul (q i*q j)
  --> I : ∀ (i j : Fin n), Integrable (fun x => q i * q j * Real.exp (-(r i + r j) * x)) (volume.restrict (Set.Ioi 0))
  have H : 0 ≤ ∫ t in Set.Ioi (0:ℝ), ∑ i, ∑ j, q i*q j*Real.exp (-(r i+r j)*t) := by
    refine integral_nonneg fun t => (mul_self_nonneg (∑ i, q i*Real.exp (-r i*t))).trans_eq ?_
    --> t : ℝ  ⊢ (∑ i, q i * Real.exp (-r i * t)) * ∑ i, q i * Real.exp (-r i * t) = …
    rw [sum_mul_sum]
    --> ⊢ ∑ i, ∑ j, q i * Real.exp (-r i * t) * (q j * Real.exp (-r j * t)) = …
    refine sum_congr rfl fun i _ => sum_congr rfl fun j _ => ?_
    --> i : Fin n;  x✝¹ : i ∈ univ;  j : Fin n;  x✝ : j ∈ univ
    --> ⊢ q i * Real.exp (-r i * t) * (q j * Real.exp (-r j * t)) = q i * q j * Real.exp (-(r i + r j) * t)
    rw [neg_add,add_mul,Real.exp_add]; /-> ⊢ … = q i * q j * (Real.exp (-r i * t) * Real.exp (-r j * t)) -/ ring
  rw [integral_finset_sum _ fun i _ => integrable_finset_sum _ fun j _ => I i j] at H
  --> H : 0 ≤ ∑ i, ∫ (a : ℝ) in Set.Ioi 0, ∑ i_1, q i * q i_1 * Real.exp (-(r i + r i_1) * a)
  refine H.trans_eq (sum_congr rfl fun i _ => ?_)
  --> i : Fin n;  x✝ : i ∈ univ
  --> ⊢ ∫ (a : ℝ) in Set.Ioi 0, ∑ i_1, q i * q i_1 * Real.exp (-(r i + r i_1) * a) = ∑ j, q i * q j / (r i + r j)
  rw [integral_finset_sum _ fun j _ => I i j]
  --> ⊢ ∑ i_1, ∫ (a : ℝ) in Set.Ioi 0, q i * q i_1 * Real.exp (-(r i + r i_1) * a) = ∑ j, q i * q j / (r i + r j)
  refine sum_congr rfl fun j _ => ?_
  --> j : Fin n;  x✝ : j ∈ univ
  --> ⊢ ∫ (a : ℝ) in Set.Ioi 0, q i * q j * Real.exp (-(r i + r j) * a) = q i * q j / (r i + r j)
  rw [integral_const_mul,integral_exp_mul_Ioi (neg_neg_of_pos (add_pos (h i) (h j))),neg_div_neg_eq]
  --> ⊢ q i * q j * (Real.exp (-(r i + r j) * 0) / (r i + r j)) = q i * q j / (r i + r j)
  simp [div_eq_mul_inv]
lemma tri (f : Fin 16 → Fin 16 → ℝ) (h : ∀ i j, f i j=f j i) : ∑ i, ∑ j, f i j = 2*(∑ i, ∑ j ∈ Iio i, f i j)+∑ i, f i i := …  -- left out, as it's much like another proof
def g (s:ℝ) := 9.5855+0.746424/(s+0.112)
def W (s:ℝ) := g s/s-0.746424/(s+0.112)^2/2-g s^2/2
lemma Wb {s:ℝ} (h:0<s) : 16.25*(1/s)-14.3779*(1/(s+0.0804))-45.962 ≤ W s := by
  unfold W g
  --> ⊢ … ≤ (9.5855 + 0.746424 / (s + 0.112)) / s - 0.746424 / (s + 0.112) ^ 2 / 2 - (9.5855 + 0.746424 / (s + 0.112)) ^ 2 / 2
  rw [← sub_nonneg]
  --> ⊢ 0 ≤ … - (16.25 * (1 / s) - 14.3779 * (1 / (s + 804e-4)) - 45.962)
  field_simp
  --> ⊢ 0 * s * (s + 0.112) ^ 2 * 2 * (s + 804e-4) ≤ ((s + 0.112) * (9.5855 * (s + 0.112) + 0.746424) * 2 - 0.746424 * s - s * (9.5855 * (s + 0.112) + 0.746424) ^ 2) * (s + 804e-4) - (s + 0.112) ^ 2 * 2 * (16.25 * (s + 804e-4) - s * 14.3779 - s * (s + 804e-4) * 45.962)
  nlinarith [mul_nonneg h.le (sq_nonneg (s-0.07893)),sq_nonneg (s*(s-0.07893)),pow_pos h 2,pow_pos h 3,pow_pos h 4]
lemma Wl {s:ℝ} (h:0<s) : -10000 ≤ W s := by
  have : 1/(s+0.0804) ≤ 100 := by rw [div_le_iff₀ (by positivity)]; /-> ⊢ 1 ≤ 100 * (s + 804e-4) -/ linarith
  linarith [Wb h,one_div_pos.2 h]
lemma pt (x:X) (R:Space) (h:∀ i, x i≠R) (H:∀ i j, i≠j → x i≠x j) :
    -1378.2 ≤ (∑ i, ∑ j ∈ Iio i, 1/‖x i-x j‖)-16*(∑ i, 1/‖x i-R‖)+∑ i, W ‖x i-R‖ := by
  have p (i) : 0<‖x i-R‖ := norm_pos_iff.2 (sub_ne_zero.2 (h i))
  have a : (∑ i, ∑ j ∈ Iio i, 1/(‖x i-R‖+‖x j-R‖)) ≤ ∑ i, ∑ j ∈ Iio i, 1/‖x i-x j‖ :=
    sum_le_sum fun i _ => sum_le_sum fun j hj => one_div_le_one_div_of_le (norm_pos_iff.2 (sub_ne_zero.2 (H i j (mem_Iio.1 hj).ne'))) (by simpa only [dist_eq_norm] using dist_triangle_right (x i) (x j) R)
  have b := pd (n:=16+1) (Fin.cons 0.0804 fun i => ‖x i-R‖) (Fin.cons (-14.3779) fun _ => 1) (Fin.cases (by norm_num) p)
  --> b : 0 ≤ ∑ i, ∑ j, Fin.cons (-14.3779) (fun x => 1) i * Fin.cons (-14.3779) (fun x => 1) j / (Fin.cons 804e-4 (fun i => ‖x i - R‖) i + Fin.cons 804e-4 (fun i => ‖x i - R‖) j)
  simp only [Fin.sum_univ_succ (n:=16),Fin.cons_zero,Fin.cons_succ,sum_add_distrib,one_mul,mul_one,add_comm (0.0804:ℝ)] at b
  --> b : 0 ≤ -14.3779 * -14.3779 / (804e-4 + 804e-4) + ∑ x_1, -14.3779 / (‖x x_1 - R‖ + 804e-4) + (∑ x_1, -14.3779 / (‖x x_1 - R‖ + 804e-4) + ∑ x_1, ∑ x_2, 1 / (‖x x_1 - R‖ + ‖x x_2 - R‖))
  rw [tri _ (fun i j => by rw [add_comm])] at b
  --> b : 0 ≤ … + (… + (2 * ∑ i, ∑ j < i, 1 / (‖x i - R‖ + ‖x j - R‖) + ∑ i, 1 / (‖x i - R‖ + ‖x i - R‖)))
  have c := sum_le_sum (s:=univ) fun i _ => Wb (p i)
  --> c : ∑ i, (16.25 * (1 / ‖x i - R‖) - 14.3779 * (1 / (‖x i - R‖ + 804e-4)) - 45.962) ≤ ∑ i, W ‖x i - R‖
  simp only [← two_mul,div_eq_mul_inv,mul_inv,one_mul,sum_sub_distrib,← mul_sum,sum_const,card_univ,Fintype.card_fin,nsmul_eq_mul,Nat.cast_ofNat] at a b c ⊢
  --> a : ∑ x_1, ∑ x_2 < x_1, (‖x x_1 - R‖ + ‖x x_2 - R‖)⁻¹ ≤ ∑ x_1, ∑ x_2 < x_1, ‖x x_1 - x x_2‖⁻¹
  --> b : 0 ≤ -14.3779 * -14.3779 * (2⁻¹ * 804e-4⁻¹) + -14.3779 * ∑ i, (‖x i - R‖ + 804e-4)⁻¹ + (-14.3779 * ∑ i, (‖x i - R‖ + 804e-4)⁻¹ + (2 * ∑ x_1, ∑ x_2 < x_1, (‖x x_1 - R‖ + ‖x x_2 - R‖)⁻¹ + 2⁻¹ * ∑ i, ‖x i - R‖⁻¹))
  --> c : 16.25 * ∑ i, ‖x i - R‖⁻¹ - 14.3779 * ∑ i, (‖x i - R‖ + 804e-4)⁻¹ - 16 * 45.962 ≤ ∑ i, W ‖x i - R‖
  --> ⊢ -1378.2 ≤ ∑ x_1, ∑ x_2 < x_1, ‖x x_1 - x x_2‖⁻¹ - 16 * ∑ x_1, ‖x x_1 - R‖⁻¹ + ∑ i, W ‖x i - R‖
  linarith
def S (d:ℝ) (y:Space) := √(∑ k, y k^2+d)
lemma Sp {d} (h:0<d) (y) : 0<S d y := by unfold S; positivity
def vv (i:Fin 16) (k:Fin 3) : X := Pi.single i (EuclideanSpace.single k 1)
def P (f:X → ℝ) := Integrable f ∧ 0 ≤ ∫ x, f x
lemma Ps {n} {f:Fin n → X → ℝ} (h:∀ i, P (f i)) : P fun x => ∑ i, f i x := …  -- left out, as it's much like another proof
lemma Pm {f} (h:P f) {c:ℝ} (p:0≤c) : P fun x => c*f x :=
  ⟨h.1.const_mul c, by rw [integral_const_mul]; exact mul_nonneg p h.2⟩
def G (s y:ℝ) := g s/s-(0.746424/(s+0.112)^2+g s/s+g s^2)/s^2*y^2
section
variable {ψ:X → ℝ} (h:ContDiff ℝ (⊤:ℕ∞) ψ) (c:HasCompactSupport ψ)
include h c
lemma I1 {f:X → ℝ} (a:Continuous f) : Integrable fun x => f x*ψ x :=
  (a.mul h.continuous).integrable_of_hasCompactSupport c.mul_left
lemma I2 {f:X → ℝ} (a:Continuous f) : Integrable fun x => f x*ψ x^2 := by
  simpa [sq,mul_assoc] using I1 h c (a.mul h.continuous)
lemma CD (v) : Continuous fun x => fderiv ℝ ψ x v := (h.continuous_fderiv (by simp)).clm_apply continuous_const
lemma I3 (v) {f:X → ℝ} (a:Continuous f) : Integrable fun x => f x*fderiv ℝ ψ x v :=
  (a.mul (CD h c v)).integrable_of_hasCompactSupport (c.fderiv_apply ℝ v).mul_left
lemma ID (v) : Integrable fun x => fderiv ℝ ψ x v^2 := by
  simpa [sq] using I3 h c v (CD h c v)
lemma IK : Integrable (kinetic (fun _ => 1) ψ) :=
  integrable_finset_sum _ fun i _ => integrable_finset_sum _ fun k _ => (ID h c _).div_const _
lemma ibp (v) {F:X → ℝ} (f:ContDiff ℝ 1 F) : P fun x => fderiv ℝ ψ x v^2-(fderiv ℝ F x v-F x^2)*ψ x^2 := by
  have a : Continuous fun x => fderiv ℝ F x v := (f.continuous_fderiv (by simp)).clm_apply continuous_const
  have I := (ID h c v).sub (I2 h c (a.sub (f.continuous.pow 2)))
  --> I : Integrable ((fun x => (fderiv ℝ ψ x) v ^ 2) - fun x => ((fun x => (fderiv ℝ F x) v) - F ^ 2) x * ψ x ^ 2) volume
  have m := f.mul (h.of_le (by simp))
  --> m : ContDiff ℝ 1 fun x => F x * ψ x
  have A := I1 h c ((m.continuous_fderiv (by simp)).clm_apply (continuous_const (y:=v)))
  --> A : Integrable (fun x => (fderiv ℝ (fun x => F x * ψ x) x) v * ψ x) volume
  have B := I3 h c v m.continuous
  --> B : Integrable (fun x => F x * ψ x * (fderiv ℝ ψ x) v) volume
  have E := integral_mul_fderiv_eq_neg_fderiv_mul_of_integrable A B (I1 h c m.continuous) (fun x _ => m.differentiable (by simp) x) (fun x _ => h.differentiable (by simp) x)
  --> E : ∫ (x : X), F x * ψ x * (fderiv ℝ ψ x) v = -∫ (x : X), (fderiv ℝ (fun x => F x * ψ x) x) v * ψ x
  refine ⟨I,le_trans ?_ (integral_mono (A.add B).neg I fun x => ?_)⟩
  --> ⊢ 0 ≤ ∫ (x : X), (-((fun x => (fderiv ℝ (fun x => F x * ψ x) x) v * ψ x) + fun x => F x * ψ x * (fderiv ℝ ψ x) v)) x
  · rw [integral_neg',integral_add' A B]; /-> ⊢ 0 ≤ -((∫ (a : X), (fderiv ℝ (fun x => F x * ψ x) a) v * ψ a) + ∫ (a : X), F a * ψ a * (fderiv ℝ ψ a) v) -/ linarith
  --> x : X
  --> ⊢ (-((fun x => (fderiv ℝ (fun x => F x * ψ x) x) v * ψ x) + fun x => F x * ψ x * (fderiv ℝ ψ x) v)) x ≤ …
  · simp only [Pi.neg_apply,Pi.add_apply,Pi.sub_apply]
    --> ⊢ -(… + F x * ψ x * (fderiv ℝ ψ x) v) ≤ …
    rw [fderiv_fun_mul (f.differentiable (by simp) x) (h.differentiable (by simp) x)]
    --> ⊢ -((F x • fderiv ℝ ψ x + ψ x • fderiv ℝ F x) v * ψ x + F x * ψ x * (fderiv ℝ ψ x) v) ≤ …
    simp
    --> ⊢ -(F x * ψ x * (fderiv ℝ ψ x) v) ≤ … + (F x * (fderiv ℝ ψ x) v + ψ x * (fderiv ℝ F x) v) * ψ x
    nlinarith [sq_nonneg (fderiv ℝ ψ x v+F x*ψ x)]
lemma one (R:Space) {d} (p:0<d) (i k) : P fun x => fderiv ℝ ψ x (vv i k)^2-G (S d (x i-R)) ((x i-R) k)*ψ x^2 := by
  let F (x:X) := g (S d (x i-R))/S d (x i-R)*(x i-R) k
  have y (k) : ContDiff ℝ 1 fun x:X => (x i-R) k := by fun_prop
  have s : ContDiff ℝ 1 fun x:X => S d (x i-R) :=
    ((ContDiff.sum fun k _ => (y k).pow 2).add contDiff_const).sqrt fun x => by positivity
  have f : ContDiff ℝ 1 F := ((contDiff_const.add (contDiff_const.div (s.add contDiff_const) fun x => by have := Sp p (x i-R); positivity)).div s fun x => (Sp p _).ne').mul (y k)
  suffices e : ∀ x, fderiv ℝ F x (vv i k)-F x^2=G (S d (x i-R)) ((x i-R) k) by
    --> e : ∀ (x : X), (fderiv ℝ F x) (vv i k) - F x ^ 2 = G (S d (x i - R)) ((x i - R).ofLp k)
    simpa only [e] using ibp h c (vv i k) f
  intro x
  --> x : X
  have q := Sp p (x i-R)
  --> q : 0 < S d (x i - R)
  have a (l) : HasDerivAt (fun t:ℝ => ((x+t • vv i k) i-R) l) (if l=k then 1 else 0) 0 := by
    by_cases e:l=k
    --> e : l = k
    · simp [vv,e]; /-> ⊢ HasDerivAt (HAdd.hAdd ((x i).ofLp k)) 1 0 -/ exact (hasDerivAt_id' (0:ℝ)).const_add (x i k)
    --> e : ¬l = k
    · simpa [vv,e] using hasDerivAt_const (0:ℝ) (x i l-R l)
  have b : HasDerivAt (fun t:ℝ => S d ((x+t • vv i k) i-R)) ((x i-R) k/S d (x i-R)) 0 := by
    refine (((HasDerivAt.fun_sum (u:=univ) fun l _ => (a l).fun_pow 2).add_const d).sqrt (by positivity)).congr_deriv ?_
    --> ⊢ (∑ i_1, ↑2 * ((x + 0 • vv i k) i - R).ofLp i_1 ^ (2 - 1) * if i_1 = k then 1 else 0) / (2 * √(∑ i_1, ((x + 0 • vv i k) i - R).ofLp i_1 ^ 2 + d)) = (x i - R).ofLp k / S d (x i - R)
    simp [S,mul_div_mul_left]
  have e := (((((hasDerivAt_const (0:ℝ) (0.746424:ℝ)).fun_div (b.add_const 0.112) (by simp only [zero_smul,add_zero]; positivity)).const_add 9.5855).fun_div b (Sp p _).ne').fun_mul (a k))
  rw [HasDerivAt.unique ((f.differentiable (by simp) x).hasFDerivAt.hasLineDerivAt (vv i k)) e]
  simp only [zero_smul,add_zero,F,G,g,if_true]
  generalize (0.746424:ℝ)=m
  --> m : ℝ  ⊢ (long)
  generalize (9.5855:ℝ)=aa
  --> aa : ℝ  ⊢ (long)
  field_simp
  ring
omit h c in
lemma CW {s:ℝ} (p:0<s) : ContinuousAt W s := by
  unfold W g
  --> ⊢ ContinuousAt (fun s => (9.5855 + 0.746424 / (s + 0.112)) / s - 0.746424 / (s + 0.112) ^ 2 / 2 - (9.5855 + 0.746424 / (s + 0.112)) ^ 2 / 2) s
  fun_prop (disch:=positivity)
lemma atom (R:Space) {d} (p:0<d) : P fun x => kinetic (fun _ => 1) ψ x-(∑ i, W (S d (x i-R)))*ψ x^2 := by
  have A := Ps fun i => Pm (Ps (one h c R p i)) (c:=1/2) (by norm_num)
  --> A : P fun x => ∑ i, 1 / 2 * ∑ i_1, ((fderiv ℝ ψ x) (vv i i_1) ^ 2 - G (S d (x i - R)) ((x i - R).ofLp i_1) * ψ x ^ 2)
  have C : Continuous fun x:X => ∑ i, W (S d (x i-R)) := continuous_finset_sum _ fun i _ => continuous_iff_continuousAt.2 fun x =>
    (CW (Sp p (x i-R))).comp (f:=fun x:X => S d (x i-R)) (Continuous.continuousAt (by unfold S; /-> i : Fin 16;  x✝ : i ∈ univ;  x : X  ⊢ Continuous fun x => √(∑ k, (x i - R).ofLp k ^ 2 + d) -/ fun_prop))
  have I := (IK h c).sub (I2 h c C)
  --> I : Integrable (kinetic (fun x => 1) ψ - fun x => (∑ i, W (S d (x i - R))) * ψ x ^ 2) volume
  refine ⟨I,A.2.trans (integral_mono A.1 I fun x => ?_)⟩
  --> x : X
  --> ⊢ ∑ i, 1 / 2 * ∑ i_1, ((fderiv ℝ ψ x) (vv i i_1) ^ 2 - G (S d (x i - R)) ((x i - R).ofLp i_1) * ψ x ^ 2) ≤ …
  simp only [Pi.sub_apply,kinetic]
  --> ⊢ ∑ x_1, 1 / 2 * ∑ x_2, ((fderiv ℝ ψ x) (vv x_1 x_2) ^ 2 - G (S d (x x_1 - R)) ((x x_1 - R).ofLp x_2) * ψ x ^ 2) ≤ ∑ x_1, ∑ x_2, (fderiv ℝ ψ x) (Pi.single x_1 (EuclideanSpace.single x_2 1)) ^ 2 / (2 * 1) - (∑ i, W (S d (x i - R))) * ψ x ^ 2
  rw [sum_mul,← sum_sub_distrib]
  --> ⊢ … ≤ ∑ x_1, (… - W (S d (x x_1 - R)) * ψ x ^ 2)
  refine sum_le_sum fun i _ => ?_
  --> i : Fin 16;  x✝ : i ∈ univ
  --> ⊢ 1 / 2 * ∑ x_1, ((fderiv ℝ ψ x) (vv i x_1) ^ 2 - G (S d (x i - R)) ((x i - R).ofLp x_1) * ψ x ^ 2) ≤ ∑ x_1, (fderiv ℝ ψ x) (Pi.single i (EuclideanSpace.single x_1 1)) ^ 2 / (2 * 1) - W (S d (x i - R)) * ψ x ^ 2
  generalize x i-R=y
  --> y : Space
  --> ⊢ 1 / 2 * ∑ x_1, ((fderiv ℝ ψ x) (vv i x_1) ^ 2 - G (S d y) (y.ofLp x_1) * ψ x ^ 2) ≤ … - W (S d y) * ψ x ^ 2
  have q := Sp p y
  --> q : 0 < S d y
  have e : ∑ k, y k^2 ≤ S d y^2 := by rw [S,Real.sq_sqrt (by positivity)]; /-> ⊢ ∑ k, y.ofLp k ^ 2 ≤ ∑ k, y.ofLp k ^ 2 + d -/ linarith
  generalize S d y=s at *
  --> s : ℝ;  q : 0 < s;  e : ∑ k, y.ofLp k ^ 2 ≤ s ^ 2
  --> ⊢ 1 / 2 * ∑ x_1, ((fderiv ℝ ψ x) (vv i x_1) ^ 2 - G s (y.ofLp x_1) * ψ x ^ 2) ≤ … - W s * ψ x ^ 2
  have u := mul_le_mul_of_nonneg_left e (show 0≤(0.746424/(s+0.112)^2+g s/s+g s^2)/s^2 by unfold g; /-> ⊢ 0 ≤ (0.746424 / (s + 0.112) ^ 2 + (9.5855 + 0.746424 / (s + 0.112)) / s + (9.5855 + 0.746424 / (s + 0.112)) ^ 2) / s ^ 2 -/ positivity)
  --> u : (0.746424 / (s + 0.112) ^ 2 + g s / s + g s ^ 2) / s ^ 2 * ∑ k, y.ofLp k ^ 2 ≤ (0.746424 / (s + 0.112) ^ 2 + g s / s + g s ^ 2) / s ^ 2 * s ^ 2
  rw [div_mul_cancel₀ _ (by positivity)] at u
  --> u : … ≤ … + g s ^ 2
  have v := mul_le_mul_of_nonneg_right u (sq_nonneg (ψ x))
  --> v : ((0.746424 / (s + 0.112) ^ 2 + g s / s + g s ^ 2) / s ^ 2 * ∑ k, y.ofLp k ^ 2) * ψ x ^ 2 ≤ (0.746424 / (s + 0.112) ^ 2 + g s / s + g s ^ 2) * ψ x ^ 2
  simp only [Fin.sum_univ_three,G,W,vv] at v ⊢
  --> v : … * (y.ofLp 0 ^ 2 + y.ofLp 1 ^ 2 + y.ofLp 2 ^ 2) * ψ x ^ 2 ≤ …  ⊢ (long)
  linarith
lemma low (R:Fin 5 → Space) (N:∫ x, ψ x^2=1) : -1378.2 ≤ (molecule 16 8 (List.ofFn fun a => (![9,4,1,1,1] a,R a))).energy ψ := by
  let V := (molecule 16 8 (List.ofFn fun a => (![9,4,1,1,1] a,R a))).potential
  let K := kinetic (fun _ => 1) ψ
  change _ ≤ ∫ x, K x+V x*ψ x^2
  --> ⊢ -1378.2 ≤ ∫ (x : Fin 16 → Space), K x + V x * ψ x ^ 2
  by_cases I : Integrable fun x => K x+V x*ψ x^2
  swap
  --> I : ¬Integrable (fun x => K x + V x * ψ x ^ 2) volume
  · rw [integral_undef I]; /-> ⊢ -1378.2 ≤ 0 -/ norm_num
  --> I : Integrable (fun x => K x + V x * ψ x ^ 2) volume
  let w : Fin 5 → ℝ := ![9/16,4/16,1/16,1/16,1/16]
  have wp (a) : 0≤w a := by fin_cases a <;> norm_num [w]
  let q (n:ℕ) (x:X) := ∑ a, w a*(K x-(∑ i, W (S (1/(n+1)) (x i-R a)))*ψ x^2)
  have Q (n) : P (q n) := Ps fun a => Pm (atom h c _ (by positivity)) (wp a)
  let e (x) := K x+V x*ψ x^2+1378.2*ψ x^2
  have E : Integrable e := I.add (I2 h c continuous_const)
  let b (x) := ∑ a, w a*(K x-(∑ i:Fin 16, (-10000:ℝ))*ψ x^2)
  have B : Integrable b := integrable_finset_sum _ fun a _ => ((IK h c).sub (I2 h c continuous_const)).const_mul _
  have qb (n x) : q n x≤b x := sum_le_sum fun a _ => mul_le_mul_of_nonneg_left (sub_le_sub_left (mul_le_mul_of_nonneg_right (sum_le_sum fun i _ => Wl (Sp (by positivity) _)) (sq_nonneg _)) _) (wp a)
  have a1 : ∀ᵐ x:X, ∀ a i, x i≠R a := ae_all_iff.2 fun a => ae_all_iff.2 fun i => Measure.ae_eval_ne (fun _ => volume) i _
  have a2 : ∀ᵐ x:X, ∀ i j, i≠j → x i≠x j := by
    refine ae_all_iff.2 fun i => ae_all_iff.2 fun j => eventually_imp_distrib_left.2 fun n => ?_
    --> i j : Fin 16;  n : i ≠ j  ⊢ ∀ᵐ (x : X), x i ≠ x j
    let U : Submodule ℝ X := LinearMap.eqLocus (LinearMap.proj i : X →ₗ[ℝ] Space) (LinearMap.proj j)
    refine measure_eq_zero_iff_ae_notMem.1 (Measure.addHaar_submodule volume U fun t => ?_)
    --> t : U = ⊤  ⊢ False
    have : vv i 0 ∈ U := t ▸ Submodule.mem_top
    simp [U,vv,n.symm] at this
  have T : Tendsto (fun n => ∫ x, max (q n x) (e x)) atTop (𝓝 (∫ x, e x)) := by
    refine tendsto_integral_of_dominated_convergence (fun x => |b x|+|e x|) (fun n => ((Q n).1.sup E).1) (B.abs.add E.abs) (fun n => .of_forall fun x => ?_) ?_
    --> n : ℕ;  x : X  ⊢ ‖max (q n x) (e x)‖ ≤ |b x| + |e x|
    · have z (u v w:ℝ) (h:u≤v) : |max u w|≤|v|+|w| := by grind
      exact z _ _ _ (qb n x)
    --> ⊢ ∀ᵐ (a : X), Tendsto (fun n => max (q n a) (e a)) atTop (𝓝 (e a))
    filter_upwards [a1,a2] with x u v
    --> x : X;  u : ∀ (a : Fin 5) (i : Fin 16), x i ≠ R a;  v : ∀ (i j : Fin 16), i ≠ j → x i ≠ x j
    --> ⊢ Tendsto (fun n => max (q n x) (e x)) atTop (𝓝 (e x))
    have s (y:Space) : Tendsto (fun n:ℕ => S (1/(n+1)) y) atTop (𝓝 ‖y‖) := by
      simpa [S,EuclideanSpace.norm_eq] using (tendsto_one_div_add_atTop_nhds_zero_nat.const_add (∑ k, y k^2)).sqrt
    have t : Tendsto (q · x) atTop (𝓝 (∑ a, w a*(K x-(∑ i, W ‖x i-R a‖)*ψ x^2))) :=
      tendsto_finset_sum _ fun a _ => (((tendsto_finset_sum _ fun i _ => (CW (norm_pos_iff.2 (sub_ne_zero.2 (u a i)))).tendsto.comp (s _)).mul_const _).const_sub _).const_mul _
    have t := t.max (tendsto_const_nhds (x:=e x))
    --> t : Tendsto (fun b => max (q b x) (e x)) atTop (𝓝 (max (∑ a, w a * (K x - (∑ i, W ‖x i - R a‖) * ψ x ^ 2)) (e x)))
    rwa [max_eq_right] at t
    --> ⊢ ∑ a, w a * (K x - (∑ i, W ‖x i - R a‖) * ψ x ^ 2) ≤ e x
    have z (a) := mul_le_mul_of_nonneg_right (pt x (R a) (u a) v) (sq_nonneg (ψ x))
    --> z : ∀ (a : Fin 5), -1378.2 * ψ x ^ 2 ≤ (∑ i, ∑ j < i, 1 / ‖x i - x j‖ - 16 * ∑ i, 1 / ‖x i - R a‖ + ∑ i, W ‖x i - R a‖) * ψ x ^ 2
    have r : 0≤nuclearRepulsion (List.ofFn fun a => (![9,4,1,1,1] a,R a))*ψ x^2 := by
      simp [List.ofFn_succ,nuclearRepulsion]; /-> ⊢ 0 ≤ (9 * 4 / ‖R 0 - R 1‖ + (9 / ‖R 0 - R 2‖ + (9 / ‖R 0 - R 3‖ + 9 / ‖R 0 - R 4‖)) + (4 / ‖R 1 - R 2‖ + (4 / ‖R 1 - R 3‖ + 4 / ‖R 1 - R 4‖) + (‖R 2 - R 3‖⁻¹ + ‖R 2 - R 4‖⁻¹ + ‖R 3 - R 4‖⁻¹))) * ψ x ^ 2 -/ positivity
    simp only [e,V,molecule,coulomb,List.map_ofFn,List.sum_ofFn,Function.comp,Fin.sum_univ_five,w,Matrix.cons_val,sum_sub_distrib,sum_add_distrib,div_eq_mul_inv,one_mul,← mul_sum] at z ⊢
    --> z : ∀ (a : Fin 5), -1378.2 * ψ x ^ 2 ≤ (∑ x_1, ∑ x_2 < x_1, ‖x x_1 - x x_2‖⁻¹ - 16 * ∑ x_1, ‖x x_1 - R a‖⁻¹ + ∑ i, W ‖x i - R a‖) * ψ x ^ 2
    --> ⊢ (long)
    linarith [z 0,z 1,z 2,z 3,z 4]
  have z : 0≤∫ x, e x := ge_of_tendsto' T fun n => (Q n).2.trans (integral_mono (Q n).1 ((Q n).1.sup E) fun x => le_max_left _ _)
  rw [integral_add I (I2 h c continuous_const),integral_const_mul,N] at z
  --> z : 0 ≤ (∫ (a : Fin 16 → Space), K a + V a * ψ a ^ 2) + 1378.2 * 1
  linarith
end
lemma lo (R) : -1378.2 ≤ energyAt R :=
  Real.le_sInf (by rintro _ ⟨ψ,h,rfl⟩; exact low h.1 h.2.1 R h.2.2.2) (by norm_num)
def M (R:Fin 5 → Space) := molecule 16 8 (List.ofFn fun a => (![9,4,1,1,1] a,R a))
lemma sc (R:Fin 5 → Space) (x:X) {t:ℝ} (p:0<t) : (M (t • R)).potential (t • x)=t⁻¹*(M R).potential x := by
  simp [M,molecule,coulomb,nuclearRepulsion,List.ofFn_succ,← smul_sub,norm_smul,abs_of_pos p,div_eq_mul_inv,sum_add_distrib,← mul_sum,← sum_mul]
  ring
lemma up : ∃ R, Function.Injective R ∧ energyAt R<0.0001 := by
  obtain ⟨R,r⟩ : ∃ R:Fin 5 → Space, Function.Injective R := ⟨_,(Infinite.natEmbedding Space).injective.comp Fin.val_injective⟩
  rcases Set.eq_empty_or_nonempty {ψ | (M R).IsState ψ} with e | ⟨ψ,h,c,a,N⟩
  --> e : {ψ | (M R).IsState ψ} = ∅
  · refine ⟨R,r,?_⟩
    --> ⊢ energyAt R < 1e-4
    change sInf (_ '' {ψ | (M R).IsState ψ})<(_:ℝ)
    --> ⊢ sInf ((molecule 16 8 (List.ofFn fun a => (![9, 4, 1, 1, 1] a, R a))).energy '' {ψ | (M R).IsState ψ}) < 1e-4
    rw [e]; /-> ⊢ sInf ((molecule 16 8 (List.ofFn fun a => (![9, 4, 1, 1, 1] a, R a))).energy '' ∅) < 1e-4 -/ norm_num
  --> ψ : (Fin 16 → Space) → ℝ;  h : ContDiff ℝ (↑⊤) ψ;  c : HasCompactSupport ψ;  a : (M R).Allowed ψ
  --> N : ∫ (x : Fin 16 → Space), ψ x ^ 2 = 1
  let K := kinetic (fun _ => 1) ψ
  let V (x) := (M R).potential x*ψ x^2
  have T : Tendsto (fun t:ℝ => t^2*(∫ x, K x)+t*∫ x, V x) (𝓝[>] 0) (𝓝 0) :=
    (Continuous.tendsto' (by fun_prop) 0 0 (by simp)).mono_left nhdsWithin_le_nhds
  obtain ⟨t,l,p⟩ := ((T.eventually_lt_const (show (0:ℝ)<0.0001 by norm_num)).and self_mem_nhdsWithin).exists
  --> t : ℝ;  l : (t ^ 2 * ∫ (x : Fin 16 → Space), K x) + t * ∫ (x : Fin 16 → Space), V x < 1e-4;  p : 0 < t
  have p : 0<t := p
  have J (f:X → ℝ) : ∫ x, t^48*f (t • x)=∫ x, f x := by
    rw [integral_const_mul,Measure.integral_comp_smul]
    --> ⊢ t ^ 48 * |(t ^ Module.finrank ℝ X)⁻¹| • ∫ (x : X), f x = ∫ (x : X), f x
    simp [Module.finrank_pi_fintype,abs_of_pos p,p.ne']
  let f (x:X) := t^24*ψ (t • x)
  have s : (M (t⁻¹ • R)).IsState f := by
    refine ⟨contDiff_const.mul (h.comp (contDiff_const_smul t)),(c.comp_smul p.ne').mul_left,fun i j u v x => ?_,?_⟩
    --> i j : Fin 16;  u : i ≠ j;  v : ↑i < 8 ↔ ↑j < 8;  x : Fin 16 → Space
    --> ⊢ f (x ∘ ⇑(Equiv.swap i j)) = -f x
    · exact (congrArg (t^24*·) (a i j u v (t • x))).trans (mul_neg _ _)
    --> ⊢ ∫ (x : Fin 16 → Space), f x ^ 2 = 1
    · rw [← N,← J (fun x => ψ x^2)]; congr 1; ext x; simp only [f]; /-> x : Fin 16 → Space  ⊢ (t ^ 24 * ψ (t • x)) ^ 2 = t ^ 48 * ψ (t • x) ^ 2 -/ ring
  refine ⟨t⁻¹ • R,(smul_right_injective Space (inv_ne_zero p.ne')).comp r,lt_of_le_of_lt (b:=(M (t⁻¹ • R)).energy f) (csInf_le ⟨-1378.2,?_⟩ ⟨f,s,rfl⟩) ?_⟩
  --> ⊢ -1378.2 ∈ lowerBounds ((molecule 16 8 (List.ofFn fun a => (![9, 4, 1, 1, 1] a, (t⁻¹ • R) a))).energy '' {ψ | (molecule 16 8 (List.ofFn fun a => (![9, 4, 1, 1, 1] a, (t⁻¹ • R) a))).IsState ψ})
  · rintro _ ⟨ψ,h,rfl⟩; /-> h✝ : ContDiff ℝ (↑⊤) ψ✝;  c : HasCompactSupport ψ✝;  a : (M R).Allowed ψ✝;  N : ∫ (x : Fin 16 → Space), ψ✝ x ^ 2 = 1;  h : ψ ∈ {ψ | (molecule 16 8 (List.ofFn fun a => (![9, 4, 1, 1, 1] a, (t⁻¹ • R) a))).IsState ψ}  ⊢ -1378.2 ≤ (molecule 16 8 (List.ofFn fun a => (![9, 4, 1, 1, 1] a, (t⁻¹ • R) a))).energy ψ -/ exact low h.1 h.2.1 _ h.2.2.2
  --> ⊢ (M (t⁻¹ • R)).energy f < 1e-4
  have e : (M (t⁻¹ • R)).energy f=∫ x, t^2*K x+t*V x := by
    rw [← J]
    --> ⊢ (M (t⁻¹ • R)).energy f = ∫ (x : X), t ^ 48 * (t ^ 2 * K (t • x) + t * V (t • x))
    refine integral_congr_ae (.of_forall fun x => ?_)
    --> x : Fin 16 → Space
    --> ⊢ (fun x => kinetic (M (t⁻¹ • R)).mass f x + (M (t⁻¹ • R)).potential x * f x ^ 2) x = (fun x => …) x
    have u := sc R (t • x) (inv_pos.2 p)
    --> u : (M (t⁻¹ • R)).potential (t⁻¹ • t • x) = t⁻¹⁻¹ * (M R).potential (t • x)
    rw [inv_smul_smul₀ p.ne',inv_inv] at u
    --> u : (M (t⁻¹ • R)).potential x = t * (M R).potential (t • x)
    have d (v) : fderiv ℝ f x v=t^25*fderiv ℝ ψ (t • x) v := by
      have z : HasFDerivAt f _ x := ((h.differentiable (by simp) (t • x)).hasFDerivAt.comp x ((hasFDerivAt_id x).const_smul t)).const_mul (t^24)
      --> z : HasFDerivAt f (t ^ 24 • fderiv ℝ ψ (t • x) ∘SL (t • ContinuousLinearMap.id ℝ (Fin 16 → Space))) x
      rw [z.fderiv]; simp; /-> ⊢ t ^ 24 * (t * (fderiv ℝ ψ (t • x)) v) = t ^ 25 * (fderiv ℝ ψ (t • x)) v -/ ring
    change kinetic (fun _ => 1) f x+_=_
    --> ⊢ kinetic (fun x => 1) f x + (M (t⁻¹ • R)).potential x * f x ^ 2 = …
    simp only [u,K,V,kinetic,d,mul_pow,mul_div_assoc,← mul_sum]
    --> ⊢ (t ^ 25) ^ 2 * ∑ i, ∑ i_1, (fderiv ℝ ψ (t • x)) (Pi.single i (EuclideanSpace.single i_1 1)) ^ 2 / (2 * 1) + t * (M R).potential (t • x) * f x ^ 2 = t ^ 48 * (t ^ 2 * ∑ i, ∑ k, (fderiv ℝ ψ (t • x)) (Pi.single i (EuclideanSpace.single k 1)) ^ 2 / (2 * 1) + t * ((M R).potential (t • x) * ψ (t • x) ^ 2))
    simp only [f]; /-> ⊢ … + t * (M R).potential (t • x) * (t ^ 24 * ψ (t • x)) ^ 2 = … -/ ring
  have I : Integrable fun x => t^2*K x := (IK h c).const_mul _
  rw [e]
  --> ⊢ ∫ (x : Fin 16 → Space), t ^ 2 * K x + t * V x < 1e-4
  by_cases v : Integrable fun x => t*V x
  --> v : Integrable (fun x => t * V x) volume
  · rwa [integral_add I v,integral_const_mul,integral_const_mul]
  --> v : ¬Integrable (fun x => t * V x) volume
  · rw [integral_undef fun z => v ((integrable_add_iff_integrable_right' I).1 z)]; /-> ⊢ 0 < 1e-4 -/ norm_num
theorem main : Facts → Claim (-1378.2) ∧ ¬Claim (0.0001) := by
  have L : ∀ e ∈ energyAt '' {R | Function.Injective R}, -1378.2≤e := by rintro _ ⟨R,_,rfl⟩; /-> R : Fin 5 → Space;  left✝ : R ∈ {R | Function.Injective R}  ⊢ -1378.2 ≤ energyAt R -/ exact lo R
  obtain ⟨R,r,h⟩ := up
  --> R : Fin 5 → Space;  r : Function.Injective R;  h : energyAt R < 1e-4
  exact fun _ => ⟨Real.le_sInf L (by norm_num),not_le.2 ((csInf_le ⟨_,L⟩ ⟨R,r,rfl⟩).trans_lt h)⟩
```
